# Energy of the molecule BeLiH (SMILES [Li][BeH]) with one Li–Be bond stretched to about 1.3 times its length: bounds proved in Lean

## Problem

I want rigorous lower and upper bounds on the ground-state energy of the molecule BeLiH (SMILES [Li][BeH]) with one Li–Be bond stretched to about 1.3 times its length, in hartree. It has 8 electrons, whose total spin is free. The Hamiltonian is the nonrelativistic Coulomb one, with fixed point nuclei, and the energy includes their repulsion. The Lean file below gives their positions in bohr.

## Result

The exact value is between -39.9435 and 3.9394.

## The claim in Lean 4

```lean
import Mathlib

open MeasureTheory

abbrev Space := EuclideanSpace ℝ (Fin 3)

/-- `N` quantum particles: their masses, their potential energy, and a condition on their wave function. -/
structure Particles (N : ℕ) where
  mass : Fin N → ℝ
  potential : (Fin N → Space) → ℝ
  Allowed : ((Fin N → Space) → ℝ) → Prop

def Particles.IsState {N : ℕ} (S : Particles N) (ψ : (Fin N → Space) → ℝ) : Prop :=
  ContDiff ℝ (⊤ : ℕ∞) ψ ∧ HasCompactSupport ψ ∧ S.Allowed ψ ∧ ∫ x, ψ x ^ 2 = 1

noncomputable def kinetic {N : ℕ} (mass : Fin N → ℝ) (ψ : (Fin N → Space) → ℝ)
    (x : Fin N → Space) : ℝ :=
  ∑ i, ∑ k, fderiv ℝ ψ x (Pi.single i (EuclideanSpace.single k 1)) ^ 2 / (2 * mass i)

noncomputable def Particles.energy {N : ℕ} (S : Particles N) (ψ : (Fin N → Space) → ℝ) : ℝ :=
  ∫ x, (kinetic S.mass ψ x + S.potential x * ψ x ^ 2)

noncomputable def Particles.groundEnergy {N : ℕ} (S : Particles N) : ℝ :=
  sInf (S.energy '' {ψ | S.IsState ψ})

/-- The Pauli principle for electrons, of which the first `up` have spin up and the rest spin down. -/
def Pauli {N : ℕ} (up : ℕ) (ψ : (Fin N → Space) → ℝ) : Prop :=
  ∀ i j : Fin N, i ≠ j → (i.val < up ↔ j.val < up) → ∀ x, ψ (x ∘ Equiv.swap i j) = -ψ x

/-- The Coulomb energy of electrons at `x`, among nuclei given as (charge, position). -/
noncomputable def coulomb {N : ℕ} (nuclei : List (ℝ × Space)) (x : Fin N → Space) : ℝ :=
  ∑ i, ((∑ j ∈ Finset.Iio i, 1 / ‖x i - x j‖) - (nuclei.map fun n => n.1 / ‖x i - n.2‖).sum)

/-- The Coulomb repulsion of the nuclei, with each pair counted once. -/
noncomputable def nuclearRepulsion : List (ℝ × Space) → ℝ
  | [] => 0
  | n :: rest => (rest.map fun m => n.1 * m.1 / ‖n.2 - m.2‖).sum + nuclearRepulsion rest

/-- `N` electrons, `up` of them with spin up, among fixed nuclei. -/
noncomputable def molecule (N up : ℕ) (nuclei : List (ℝ × Space)) : Particles N where
  mass _ := 1
  potential x := coulomb nuclei x + nuclearRepulsion nuclei
  Allowed := Pauli up

/-- The same particles, with a further condition on their wave function. -/
def Particles.restrict {N : ℕ} (S : Particles N) (P : ((Fin N → Space) → ℝ) → Prop) : Particles N :=
  { S with Allowed := fun ψ => S.Allowed ψ ∧ P ψ }

/-- The same particles, with `V` added to their potential energy. -/
def Particles.perturb {N : ℕ} (S : Particles N) (V : (Fin N → Space) → ℝ) : Particles N :=
  { S with potential := fun x => S.potential x + V x }

/-- The energy levels, by the min-max principle. They are counted from 0, with multiplicity. -/
noncomputable def Particles.level {N : ℕ} (S : Particles N) (k : ℕ) : ℝ :=
  sInf {E | ∃ ψ : Fin (k + 1) → (Fin N → Space) → ℝ, ∀ c : Fin (k + 1) → ℝ, ∑ a, c a ^ 2 = 1 →
    S.IsState (∑ a, c a • ψ a) ∧ S.energy (∑ a, c a • ψ a) ≤ E}

noncomputable def mean {N : ℕ} (f ψ : (Fin N → Space) → ℝ) : ℝ :=
  ∫ x, f x * ψ x ^ 2

/-- The value of `A` in the ground state, or its least value if there are several: the lower limit of
`A ψ` as the energy of `ψ` tends to the lowest. -/
noncomputable def Particles.groundValue {N : ℕ} (S : Particles N) (A : ((Fin N → Space) → ℝ) → ℝ) : ℝ :=
  sSup {a | ∃ ε > 0, ∀ ψ, S.IsState ψ → S.energy ψ ≤ S.groundEnergy + ε → a ≤ A ψ}

noncomputable def nuclei : List (ℝ × Space) :=
  [(3, !₂[0, 0, 4.021]), (4, !₂[0, 0, -1.899]), (1, !₂[0, 0, -4.465])]

noncomputable def quantity : ℝ :=
  (molecule 8 4 nuclei).groundEnergy

def Claim (bound : ℝ) : Prop :=
  bound ≤ quantity
```

No numerical facts are assumed, so `Facts` below is just `True`.

## Proof

Comments that start with `-->` or `/->` are Lean's own output: what is new in the first goal and its hypotheses before the next tactic, apart from very long entries. In them, … is a subterm that hasn't changed since that goal or hypothesis was last shown.

```lean
noncomputable section
set_option maxHeartbeats 400000
set_option maxRecDepth 9000
open Filter Topology
def g (L:ℝ) (p:Polynomial ℝ) (r:ℝ) := max (L-r) 0^2*p.eval r
def gd (L:ℝ) (p:Polynomial ℝ) (r:ℝ) := -2*max (L-r) 0*p.eval r+max (L-r) 0^2*p.derivative.eval r
def e (L p r) := gd L p r/2+g L p r/r-g L p r^2/2
lemma gz {L r:ℝ} (p) (h:L ≤ r) : g L p r=0 := by simp [g,h]
lemma ez {L r:ℝ} (p) (h:L ≤ r) : e L p r=0 := by simp [e,g,gd,h]
lemma dg (L p r) : HasDerivAt (g L p) (gd L p r) r := by
  refine hasDerivAt_of_hasDerivAt_of_ne' (x:=L) (fun y hy => ?_) (by unfold g; fun_prop) (by unfold gd; fun_prop) r
  --> y : ℝ;  hy : y ≠ L  ⊢ HasDerivAt (g L p) (gd L p y) y
  rcases hy.lt_or_gt with h|h
  --> h : y < L
  · refine (((((hasDerivAt_id' y).const_sub L).fun_pow 2).fun_mul (p.hasDerivAt y)).congr_deriv (by simp [gd,h.le])).congr_of_eventuallyEq ?_
    --> ⊢ g L p =ᶠ[𝓝 y] fun i => (L - i) ^ 2 * Polynomial.eval i p
    filter_upwards [gt_mem_nhds h] with z hz
    --> z : ℝ;  hz : z < L  ⊢ g L p z = (L - z) ^ 2 * Polynomial.eval z p
    simp [g,hz.le]
  --> h : L < y
  · refine ((hasDerivAt_const y (0:ℝ)).congr_deriv (by simp [gd,h.le])).congr_of_eventuallyEq ?_
    --> ⊢ g L p =ᶠ[𝓝 y] fun x => 0
    filter_upwards [lt_mem_nhds h] with z hz using gz p hz.le
@[fun_prop] lemma cg (L p) : Continuous (g L p) := by unfold g; /-> ⊢ Continuous fun r => max (L - r) 0 ^ 2 * Polynomial.eval r p -/ fun_prop
@[fun_prop] lemma cgd (L p) : Continuous (gd L p) := by unfold gd; /-> ⊢ Continuous fun r => -2 * max (L - r) 0 * Polynomial.eval r p + max (L - r) 0 ^ 2 * Polynomial.eval r (Polynomial.derivative p) -/ fun_prop
def ev : List ℚ→ℝ→ℝ | [],_=>0 | a::l,x=>a+x*ev l x
def st (h:ℚ) : List ℚ→ℚ→List ℚ | [],a=>[a] | b::l,a=>(a+h*b)::st h l b
lemma ste (h l a x) : ev (st h l a) x=a+(x+h)*ev l x := by
  induction l generalizing a with
  --> ⊢ ev (st h [] a) x = ↑a + (x + ↑h) * ev [] x
  | nil => simp [st,ev]
  --> b : ℚ;  i : ∀ (a : ℚ), ev (st h l a) x = ↑a + (x + ↑h) * ev l x
  --> ⊢ ev (st h (b :: l) a) x = ↑a + (x + ↑h) * ev (b :: l) x
  | cons b l i => simp [st,ev,i]; /-> ⊢ ↑a + ↑h * ↑b + x * (↑b + (x + ↑h) * ev l x) = ↑a + (x + ↑h) * (↑b + x * ev l x) -/ ring
def sh (h:ℚ) : List ℚ→List ℚ | []=>[] | a::l=>st h (sh h l) a
lemma she (h l x) : ev (sh h l) x=ev l (x+h) := by induction l <;> simp [sh,ev,ste, *]
def lb (h:ℚ) : List ℚ→ℚ | []=>0 | a::l=>a+h*min 0 (lb h l)
lemma lbe (h:ℚ) (l) (x:ℝ) (a:0 ≤ x) (b:x ≤ h) : lb h l ≤ ev l x := by
  induction l with
  | nil => simp [lb,ev]
  | cons c l i =>
    simp only [lb,ev]; push_cast
    nlinarith [min_le_left (0:ℝ) (lb h l),(min_le_right (0:ℝ) (lb h l)).trans i]
def ck : ℕ→List ℚ→ℚ→Bool | 0,_,_=>false | n+1,l,h=>decide (0 ≤ lb h l) || (ck n l (h/2) && ck n (sh (h/2) l) (h/2))
lemma sound (n l h) (H:ck n l h=true) (x:ℝ) (a:0 ≤ x) (b:x ≤ h) : 0 ≤ ev l x := by
  induction n generalizing l h x with
  --> H : ck 0 l h = true
  | zero => simp [ck] at H
  | succ n i =>
    --> i : ∀ (l : List ℚ) (h : ℚ), ck n l h = true → ∀ (x : ℝ), 0 ≤ x → x ≤ ↑h → 0 ≤ ev l x
    --> H : ck (n + 1) l h = true
    simp only [ck,Bool.or_eq_true,Bool.and_eq_true,decide_eq_true_eq] at H
    --> H : 0 ≤ lb h l ∨ ck n l (h / 2) = true ∧ ck n (sh (h / 2) l) (h / 2) = true
    rcases H with H|⟨A,B⟩
    --> H : 0 ≤ lb h l
    · exact le_trans (by exact_mod_cast H) (lbe h l x a b)
    --> A : ck n l (h / 2) = true;  B : ck n (sh (h / 2) l) (h / 2) = true
    rcases le_total x (h/2) with c|c
    --> c : x ≤ ↑h / 2
    · exact i _ _ A x a (by simpa using c)
    --> c : ↑h / 2 ≤ x
    simpa [she] using i _ _ B (x-h/2) (by linarith) (by push_cast; /-> ⊢ x - ↑h / 2 ≤ ↑h / 2 -/ linarith)
def p0 : Polynomial ℝ := Polynomial.monomial 0 (425/324)+Polynomial.monomial 1 (461/14580)+Polynomial.monomial 2 (26821/11664)+Polynomial.monomial 3 (-4495/2187)+Polynomial.monomial 4 (1133125/2834352)+Polynomial.monomial 5 (20357225/2125764)+Polynomial.monomial 6 (-2775565625/114791256)+Polynomial.monomial 7 (15838221875/516560652)+Polynomial.monomial 8 (-134943453125/6198727824)+Polynomial.monomial 9 (4088957890625/502096953744)+Polynomial.monomial 10 (-2789217734375/2259436291848)
lemma v0 (r:ℝ) (h:r≤9/5) : g (9/5) p0 r = -2789217734375*r^(12:ℕ)/2259436291848 + 2106777359375*r^(11:ℕ)/167365651248 - 1024403884375*r^(10:ℕ)/18596183472 + 839413409375*r^(9:ℕ)/6198727824 - 15695166875*r^(8:ℕ)/76527504 + 138857075*r^(7:ℕ)/708588 - 106208935*r^(6:ℕ)/944784 + 4335469*r^(5:ℕ)/157464 + 96175*r^(4:ℕ)/8748 - 434651*r^(3:ℕ)/29160 + 280201*r^(2:ℕ)/32400 - 20789*r/4500 + 17/4 ∧ gd (9/5) p0 r = -2789217734375*r^(11:ℕ)/188286357654 + 23174550953125*r^(10:ℕ)/167365651248 - 5122019421875*r^(9:ℕ)/9298091736 + 839413409375*r^(8:ℕ)/688747536 - 15695166875*r^(7:ℕ)/9565938 + 971999525*r^(6:ℕ)/708588 - 106208935*r^(5:ℕ)/157464 + 21677345*r^(4:ℕ)/157464 + 96175*r^(3:ℕ)/2187 - 434651*r^(2:ℕ)/9720 + 280201*r/16200 - 20789/4500 := by
  simp only [g,gd,p0,max_eq_left (sub_nonneg.2 h),Polynomial.derivative_add,Polynomial.derivative_monomial,Polynomial.eval_add,Polynomial.eval_monomial]
  constructor <;> norm_num <;> ring
lemma m0 (r:ℝ) (h0:0<r) : 0≤g (9/5) p0 r-r*gd (9/5) p0 r := by
  rcases le_total r (9/5) with h|h
  --> h : r ≤ 9 / 5
  · rw [(v0 r h).1,(v0 r h).2]
    have H : 0≤-30681395078125*r^(11:ℕ)/2259436291848 + 3183172671875*r^(10:ℕ)/31381059609 - 17472752328125*r^(9:ℕ)/55788550416 + 1073585603125*r^(8:ℕ)/2066242608 - 57440691875*r^(7:ℕ)/114791256 + 3508425725*r^(6:ℕ)/12754584 - 189763735*r^(5:ℕ)/2834352 - 1089665*r^(4:ℕ)/104976 + 55589*r^(3:ℕ)/3888 - 237701*r^(2:ℕ)/58320 + 425*r/324 + 85/36 := by (refine (sound 12 [85/36, 425/324, -237701/58320, 55589/3888, -1089665/104976, -189763735/2834352, 3508425725/12754584, -57440691875/114791256, 1073585603125/2066242608, -17472752328125/55788550416, 3183172671875/31381059609, -30681395078125/2259436291848] (9/5) (by decide +kernel) r h0.le (by push_cast; exact h)).trans_eq ?_; simp only [ev]; push_cast; /-> ⊢ 85 / 36 + r * (425 / 324 + r * (-237701 / 58320 + r * (55589 / 3888 + r * (-1089665 / 104976 + r * (-189763735 / 2834352 + r * (3508425725 / 12754584 + r * (-57440691875 / 114791256 + r * (1073585603125 / 2066242608 + r * (-17472752328125 / 55788550416 + r * (3183172671875 / 31381059609 + r * (-30681395078125 / 2259436291848 + r * 0))))))))))) = … -/ ring)
    exact (mul_nonneg H (sub_nonneg.2 h)).trans_eq (by ring)
  --> h : 9 / 5 ≤ r
  · simp [g,gd,max_eq_right (sub_nonpos.2 h)]
lemma b0 (r:ℝ) (h0:0<r) (h:r≤9/5) : (-274113/100000:ℝ) ≤ e (9/5) p0 r+(-4.25/r-3/(5.92-r)-1/(2.566-r)+(49953/10000:ℝ)/(r+(9041/25000:ℝ))+(111473/50000:ℝ)/(r+(8177/20000:ℝ)+5.92)) := by
  have H : 0≤-7779735569752008056640625*r^(29:ℕ)/10210104713839681262510208 + 5524084284411342718982421875*r^(28:ℕ)/326723350842869800400326656 - 126498157115281302622751253125*r^(27:ℕ)/871262268914319467734204416 + 4722269975408314166360341762975*r^(26:ℕ)/10455147226971833612810452992 + … (the rest is mostly numbers)
def p1 : Polynomial ℝ := Polynomial.monomial 0 (13/36)+Polynomial.monomial 1 (6737/270000)+Polynomial.monomial 2 (8507/22500)+Polynomial.monomial 3 (-11081/20250)+Polynomial.monomial 4 (1243837/1215000)+Polynomial.monomial 5 (-2775059/2025000)+Polynomial.monomial 6 (9800399/7290000)+Polynomial.monomial 7 (-3592552/4100625)+Polynomial.monomial 8 (15565037/43740000)+Polynomial.monomial 9 (-28133603/354294000)+Polynomial.monomial 10 (191886043/26572050000)
lemma v1 (r:ℝ) (h:r≤3) : g (3) p1 r = 191886043*r^(12:ℕ)/26572050000 - 1087112161*r^(11:ℕ)/8857350000 + 5298412381*r^(10:ℕ)/5904900000 - 73336651*r^(9:ℕ)/19683000 + 85762211*r^(8:ℕ)/8748000 - 78920899*r^(7:ℕ)/4556250 + 259346479*r^(6:ℕ)/12150000 - 12840667*r^(5:ℕ)/675000 + 579373*r^(4:ℕ)/45000 - 1935487*r^(3:ℕ)/270000 + 18071*r^(2:ℕ)/5000 - 19421*r/10000 + 13/4 ∧ gd (3) p1 r = 191886043*r^(11:ℕ)/2214337500 - 11958233771*r^(10:ℕ)/8857350000 + 5298412381*r^(9:ℕ)/590490000 - 73336651*r^(8:ℕ)/2187000 + 85762211*r^(7:ℕ)/1093500 - 552446293*r^(6:ℕ)/4556250 + 259346479*r^(5:ℕ)/2025000 - 12840667*r^(4:ℕ)/135000 + 579373*r^(3:ℕ)/11250 - 1935487*r^(2:ℕ)/90000 + 18071*r/2500 - 19421/10000 := by
  simp only [g,gd,p1,max_eq_left (sub_nonneg.2 h),Polynomial.derivative_add,Polynomial.derivative_monomial,Polynomial.eval_add,Polynomial.eval_monomial]
  constructor <;> norm_num <;> ring
lemma m1 (r:ℝ) (h0:0<r) : 0≤g (3) p1 r-r*gd (3) p1 r := by
  rcases le_total r (3) with h|h
  --> h : r ≤ 3
  · rw [(v1 r h).1,(v1 r h).2]
    have H : 0≤2110746473*r^(11:ℕ)/26572050000 - 8760375137*r^(10:ℕ)/8857350000 + 6032992231*r^(9:ℕ)/1180980000 - 1900290643*r^(8:ℕ)/131220000 + 183564457*r^(7:ℕ)/7290000 - 344912099*r^(6:ℕ)/12150000 + 130998049*r^(5:ℕ)/6075000 - 4617991*r^(4:ℕ)/405000 + 298183*r^(3:ℕ)/67500 - 146389*r^(2:ℕ)/135000 + 13*r/36 + 13/12 := by (refine (sound 12 [13/12, 13/36, -146389/135000, 298183/67500, -4617991/405000, 130998049/6075000, -344912099/12150000, 183564457/7290000, -1900290643/131220000, 6032992231/1180980000, -8760375137/8857350000, 2110746473/26572050000] (3) (by decide +kernel) r h0.le (by push_cast; exact h)).trans_eq ?_; simp only [ev]; push_cast; /-> ⊢ 13 / 12 + r * (13 / 36 + r * (-146389 / 135000 + r * (298183 / 67500 + r * (-4617991 / 405000 + r * (130998049 / 6075000 + r * (-344912099 / 12150000 + r * (183564457 / 7290000 + r * (-1900290643 / 131220000 + r * (6032992231 / 1180980000 + r * (-8760375137 / 8857350000 + r * (2110746473 / 26572050000 + r * 0))))))))))) = … -/ ring)
    exact (mul_nonneg H (sub_nonneg.2 h)).trans_eq (by ring)
  --> h : 3 ≤ r
  · simp [g,gd,max_eq_right (sub_nonpos.2 h)]
lemma b1 (r:ℝ) (h0:0<r) (h:r≤3) : (-274113/100000:ℝ) ≤ e (3) p1 r+(-3.25/r-4/(5.92-r)-1/(8.486-r)+(49953/10000:ℝ)/(r+(9041/25000:ℝ)+5.92)+(111473/50000:ℝ)/(r+(8177/20000:ℝ))) := by
  have H : 0≤-36820253498197849*r^(29:ℕ)/1412147682405000000000 + 153569693929669402393799*r^(28:ℕ)/141214768240500000000000000 - 13919400052901329358127213163*r^(27:ℕ)/706073841202500000000000000000 + 70155421670736039476293487289379*r^(26:ℕ)/353036920601250000000000000000000 - … (the rest is mostly numbers)
def p2 : Polynomial ℝ := Polynomial.monomial 0 (250000/146689)+Polynomial.monomial 1 (2206962500/56181887)+Polynomial.monomial 2 (-8615475000000/21517662721)+Polynomial.monomial 3 (18167437500000000/8241264822143)+Polynomial.monomial 4 (-21686175000000000000/3156404426880769)+Polynomial.monomial 5 (15169336875000000000000/1208902895495334527)+Polynomial.monomial 6 (-6249501562500000000000000/463009808974713123841)+Polynomial.monomial 7 (1709301562500000000000000000/177332756837315126431103)+Polynomial.monomial 8 (-433425146484375000000000000000/67918445868691693423112449)+Polynomial.monomial 9 (92913671875000000000000000000000/26012764767708918581052067967)+Polynomial.monomial 10 (-8604565429687500000000000000000000/9962888906032515816542942031361)
lemma v2 (r:ℝ) (h:r≤383/500) : g (383/500) p2 r = -8604565429687500000000000000000000*r^(12:ℕ)/9962888906032515816542942031361 + 127331933593750000000000000000000*r^(11:ℕ)/26012764767708918581052067967 - 839498095703125000000000000000*r^(10:ℕ)/67918445868691693423112449 + 3814656835937500000000000000*r^(9:ℕ)/177332756837315126431103 - 14820408398437500000000000*r^(8:ℕ)/463009808974713123841 + 47004549375000000000000*r^(7:ℕ)/1208902895495334527 - 107361528750000000000*r^(6:ℕ)/3156404426880769 + 165589485000000000*r^(5:ℕ)/8241264822143 - 168029925000000*r^(4:ℕ)/21517662721 + 109338612500*r^(3:ℕ)/56181887 - 43039750*r^(2:ℕ)/146689 + 156557*r/7660 + 1 ∧ gd (383/500) p2 r = -103254785156250000000000000000000000*r^(11:ℕ)/9962888906032515816542942031361 + 1400651269531250000000000000000000*r^(10:ℕ)/26012764767708918581052067967 - 8394980957031250000000000000000*r^(9:ℕ)/67918445868691693423112449 + 34331911523437500000000000000*r^(8:ℕ)/177332756837315126431103 - 118563267187500000000000000*r^(7:ℕ)/463009808974713123841 + 329031845625000000000000*r^(6:ℕ)/1208902895495334527 - 644169172500000000000*r^(5:ℕ)/3156404426880769 + 827947425000000000*r^(4:ℕ)/8241264822143 - 672119700000000*r^(3:ℕ)/21517662721 + 328015837500*r^(2:ℕ)/56181887 - 86079500*r/146689 + 156557/7660 := by
  simp only [g,gd,p2,max_eq_left (sub_nonneg.2 h),Polynomial.derivative_add,Polynomial.derivative_monomial,Polynomial.eval_add,Polynomial.eval_monomial]
  constructor <;> norm_num <;> ring
lemma m2 (r:ℝ) (h0:0<r) : 0≤g (383/500) p2 r-r*gd (383/500) p2 r := …  -- left out, as it's much like another proof
lemma b2 (r:ℝ) (h0:0<r) (h:r≤383/500) : (-274113/100000:ℝ) ≤ e (383/500) p2 r+(-1/r-3/(8.486-r)) := by
  have H : 0≤37019273116886615753173828125000000000000000000000000000000000000000*r^(26:ℕ)/99259155353945779771811474152020676224807587060570409107512321 - 733774122012085318565368652343750000000000000000000000000000000000000*r^(25:ℕ)/99259155353945779771811474152020676224807587060570409107512321 + … (the rest is mostly numbers)

def K (a b:ℝ×Bool) : ℝ := 1/(a.1+b.1+if a.2=b.2 then 0 else 5.92)
lemma Ks (a b) : K a b=K b a := by simp only [K,add_comm a.1,eq_comm]
lemma psdK {n} (a:Fin n→ℝ×Bool) (c:Fin n→ℝ) (h:∀i,0<(a i).1) : 0 ≤ ∑i,∑j,c i*c j*K (a i) (a j) := by
  let d i j : ℝ := (a i).1+(a j).1+if (a i).2=(a j).2 then 0 else 5.92
  have hd i j : -d i j<0 := by have:=h i; have:=h j; dsimp [d]; /-> this✝ : 0 < (a i).1;  this : 0 < (a j).1  ⊢ -((a i).1 + (a j).1 + if (a i).2 = (a j).2 then 0 else 5.92) < 0 -/ split_ifs <;> linarith
  have I i j := (integrableOn_exp_mul_Ioi (hd i j) 0).const_mul (c i*c j)
  --> I : ∀ (i j : Fin n), Integrable (fun x => c i * c j * Real.exp (-d i j * x)) (volume.restrict (Set.Ioi 0))
  have H : 0 ≤ ∫t in Set.Ioi (0:ℝ),∑i,∑j,c i*c j*Real.exp (-d i j*t) := by
    refine setIntegral_nonneg measurableSet_Ioi fun t (ht:0<t) => ?_
    --> t : ℝ;  ht : 0 < t  ⊢ 0 ≤ ∑ i, ∑ j, c i * c j * Real.exp (-d i j * t)
    let u i := c i*Real.exp (-(a i).1*t)
    let v i := if (a i).2 then u i else -u i
    let z := Real.exp (-5.92*t)
    have hz : 0 ≤ 1-z := sub_nonneg.2 (Real.exp_le_one_iff.2 (by linarith))
    have E i j : c i*c j*Real.exp (-d i j*t)=(1+z)/2*(u i*u j)+(1-z)/2*(v i*v j) := by
      simp only [d,u,v,z,neg_add,add_mul,Real.exp_add]
      cases (a i).2 <;> cases (a j).2 <;> simp <;> ring
    simp only [E,Finset.sum_add_distrib,←Finset.mul_sum,←Finset.sum_mul,←sq]
    --> ⊢ 0 ≤ (1 + z) / 2 * (∑ i, u i) ^ 2 + (1 - z) / 2 * (∑ i, v i) ^ 2
    positivity
  rw [integral_finset_sum _ fun i _ => integrable_finset_sum _ fun j _ => I i j] at H
  --> H : 0 ≤ ∑ i, ∫ (a : ℝ) in Set.Ioi 0, ∑ i_1, c i * c i_1 * Real.exp (-d i i_1 * a)
  refine H.trans_eq (Finset.sum_congr rfl fun i _ => ?_)
  --> i : Fin n;  x✝ : i ∈ Finset.univ
  --> ⊢ ∫ (a : ℝ) in Set.Ioi 0, ∑ i_1, c i * c i_1 * Real.exp (-d i i_1 * a) = ∑ j, c i * c j * K (a i) (a j)
  rw [integral_finset_sum _ fun j _ => I i j]
  --> ⊢ ∑ i_1, ∫ (a : ℝ) in Set.Ioi 0, c i * c i_1 * Real.exp (-d i i_1 * a) = ∑ j, c i * c j * K (a i) (a j)
  refine Finset.sum_congr rfl fun j _ => ?_
  --> j : Fin n;  x✝ : j ∈ Finset.univ
  --> ⊢ ∫ (a : ℝ) in Set.Ioi 0, c i * c j * Real.exp (-d i j * a) = c i * c j * K (a i) (a j)
  rw [integral_const_mul,integral_exp_mul_Ioi (hd i j),mul_zero,Real.exp_zero,neg_div_neg_eq]
  --> ⊢ c i * c j * (1 / d i j) = c i * c j * K (a i) (a j)
  rfl
def U (a) := (49953/10000:ℝ)*K a ((9041/25000:ℝ),false)+(111473/50000:ℝ)*K a ((8177/20000:ℝ),true)-K a a/2
lemma rep (a:Fin 8→ℝ×Bool) (h:∀i,0<(a i).1) : (∑i,U (a i))+(-39.9435-3.93939-8*(-274113/100000:ℝ)) ≤ ∑i,∑j∈Finset.Iio i,K (a i) (a j) := by
  have H := psdK (Matrix.vecCons ((9041/25000:ℝ),false) (Matrix.vecCons ((8177/20000:ℝ),true) a)) (Matrix.vecCons (-(49953/10000:ℝ)) (Matrix.vecCons (-(111473/50000:ℝ)) fun _=>1)) (by refine Fin.cases ?_ (Fin.cases ?_ ?_) <;> simp [h])
  --> H : 0 ≤ ∑ i, ∑ j, Matrix.vecCons (-(49953 / 10000)) (Matrix.vecCons (-(111473 / 50000)) fun x => 1) i * Matrix.vecCons (-(49953 / 10000)) (Matrix.vecCons (-(111473 / 50000)) fun x => 1) j * K (Matrix.vecCons (9041 / 25000, false) (Matrix.vecCons (8177 / 20000, true) a) i) (Matrix.vecCons (9041 / 25000, false) (Matrix.vecCons (8177 / 20000, true) a) j)
  simp only [Fin.sum_univ_succ (n:=9),Fin.sum_univ_succ (n:=8),Matrix.cons_val_zero,Matrix.cons_val_succ,Ks ((9041/25000:ℝ),false) (a _),Ks ((8177/20000:ℝ),true) (a _)] at H
  have E (x y b c) : K (x,b) (y,c)=1/(x+y+if b=c then 0 else 5.92) := rfl
  rw [E (9041/25000:ℝ) (9041/25000:ℝ),E (9041/25000:ℝ) (8177/20000:ℝ),E (8177/20000:ℝ) (9041/25000:ℝ),E (8177/20000:ℝ) (8177/20000:ℝ)] at H
  simp only [←Finset.filter_gt_eq_Iio,Finset.sum_filter,U,Fin.sum_univ_eight,Fin.reduceLT,if_true,if_false] at H ⊢
  norm_num at H
  have s i j := Ks (a i) (a j)
  --> s : ∀ (i j : Fin 8), K (a i) (a j) = K (a j) (a i)  ⊢ (long)
  simp only [s] at H ⊢
  linarith
def cl (r s:ℝ) : ℝ×Bool := if s<3 then (s,true) else (r,false)
lemma one (r s t:ℝ) (hr:0<r) (hs:0<s) (ht:0<t) (h1:5.92 ≤ r+s) (h2:2.566 ≤ r+t) (h3:8.486 ≤ s+t) :
    (-274113/100000:ℝ) ≤ e (9/5) p0 r+e 3 p1 s+e (383/500) p2 t+U (cl r s)-(3/s+4/r+1/t) := by
  have D (c a b:ℝ) (h:0 ≤ c∧0<a∧a ≤ b) : c/b ≤ c/a := div_le_div_of_nonneg_left h.1 h.2.1 h.2.2
  have E (x:ℝ) : 1/(x+x)/2=0.25/x := by ring
  unfold cl
  --> ⊢ -274113 / 100000 ≤ … + U (if s < 3 then (s, true) else (r, false)) - (3 / s + 4 / r + 1 / t)
  split_ifs with h <;> simp only [U,K,if_true,Bool.true_eq_false,Bool.false_eq_true,if_false,add_zero,E]
  --> h : s < 3
  --> ⊢ -274113 / 100000 ≤ … + (49953 / 10000 * (1 / (s + 9041 / 25000 + 5.92)) + 111473 / 50000 * (1 / (s + 8177 / 20000)) - 0.25 / s) - (3 / s + 4 / r + 1 / t)
  · rw [ez p0 (by linarith),ez p2 (by linarith)]
    --> ⊢ -274113 / 100000 ≤ 0 + e 3 p1 s + 0 + … - (3 / s + 4 / r + 1 / t)
    linear_combination b1 s hs h.le+D 4 (5.92-s) r (by grind)+D 1 (8.486-s) t (by grind)
  --> h : ¬s < 3
  --> ⊢ -274113 / 100000 ≤ … + (49953 / 10000 * (1 / (r + 9041 / 25000)) + 111473 / 50000 * (1 / (r + 8177 / 20000 + 5.92)) - 0.25 / r) - (3 / s + 4 / r + 1 / t)
  rw [ez p1 (by linarith)]
  --> ⊢ -274113 / 100000 ≤ e (9 / 5) p0 r + 0 + e (383 / 500) p2 t + … - (3 / s + 4 / r + 1 / t)
  rcases le_total r (9/5) with k|k
  --> k : r ≤ 9 / 5
  · rw [ez p2 (by linarith)]
    --> ⊢ -274113 / 100000 ≤ e (9 / 5) p0 r + 0 + 0 + … - (3 / s + 4 / r + 1 / t)
    linear_combination b0 r hr k+D 3 (5.92-r) s (by grind)+D 1 (2.566-r) t (by grind)
  --> k : 9 / 5 ≤ r
  rw [ez p0 k]
  --> ⊢ -274113 / 100000 ≤ 0 + 0 + e (383 / 500) p2 t + … - (3 / s + 4 / r + 1 / t)
  have H : 4.25/r ≤ (49953/10000:ℝ)/(r+(9041/25000:ℝ))+(111473/50000:ℝ)/(r+(8177/20000:ℝ)+5.92) := by
    rw [div_add_div _ _ (by positivity) (by positivity),div_le_div_iff₀ hr (by positivity)]
    --> ⊢ 4.25 * ((r + 9041 / 25000) * (r + 8177 / 20000 + 5.92)) ≤ (49953 / 10000 * (r + 8177 / 20000 + 5.92) + (r + 9041 / 25000) * (111473 / 50000)) * r
    nlinarith only [k]
  rcases le_total t (383/500) with l|l
  --> l : t ≤ 383 / 500
  · linear_combination H+b2 t ht l+D 3 (8.486-t) s (by grind)
  --> l : 383 / 500 ≤ t
  rw [ez p2 l]
  --> ⊢ -274113 / 100000 ≤ 0 + 0 + 0 + … - (3 / s + 4 / r + 1 / t)
  linear_combination H+D 3 3 s (by grind)+D 1 (383/500) t (by grind)
abbrev X := Fin 8→Space
def ep (n:ℕ) : ℝ := 1/(n+1)
lemma epp (n) : 0<ep n := by unfold ep; positivity
def ro (n) (y:Space) := √(‖y‖^2+ep n)
lemma rp (n y) : 0<ro n y := by have:=epp n; unfold ro; positivity
lemma rl (n y) : ‖y‖ ≤ ro n y := Real.le_sqrt_of_sq_le (by linarith [epp n])
@[fun_prop] lemma cr (n) : Continuous (ro n) := by unfold ro; fun_prop
lemma ns (y:Space) : ‖y‖^2=y 0^2+y 1^2+y 2^2 := by simp [EuclideanSpace.norm_sq_eq,Fin.sum_univ_three]
def f (L p n) (k:Fin 3) (y:Space) := g L p (ro n y)/ro n y*y k
def fd (L p n) (k:Fin 3) (y:Space) := g L p (ro n y)/ro n y-(g L p (ro n y)-ro n y*gd L p (ro n y))/ro n y^3*y k^2
@[fun_prop] lemma cf (L p n k) : Continuous (f L p n k) := by unfold f; /-> ⊢ Continuous fun y => g L p (ro n y) / ro n y * y.ofLp k -/ fun_prop (disch:=exact fun y=>(rp n y).ne')
@[fun_prop] lemma cfd (L p n k) : Continuous (fd L p n k) := by unfold fd; /-> ⊢ Continuous fun y => g L p (ro n y) / ro n y - (g L p (ro n y) - ro n y * gd L p (ro n y)) / ro n y ^ 3 * y.ofLp k ^ 2 -/ fun_prop (disch:=intro y; have:=rp n y; positivity)
def vv (i:Fin 8) (k:Fin 3) : X := Pi.single i (EuclideanSpace.single k 1)
lemma df (L p n i k R) (x:X) : HasLineDerivAt ℝ (fun x:X=>f L p n k (x i-R)) (fd L p n k (x i-R)) x (vv i k) := by
  have E (t:ℝ) : (x+t • vv i k) i-R=(x i-R)+t • EuclideanSpace.single k 1 := by simp [vv]; /-> ⊢ x i + t • EuclideanSpace.single k 1 - R = x i - R + t • EuclideanSpace.single k 1 -/ abel
  simp only [HasLineDerivAt,E]
  --> ⊢ HasDerivAt (fun t => f L p n k (x i - R + t • EuclideanSpace.single k 1)) (fd L p n k (x i - R)) 0
  generalize x i-R=y
  --> y : Space  ⊢ HasDerivAt (fun t => f L p n k (y + t • EuclideanSpace.single k 1)) (fd L p n k y) 0
  have h := rp n y
  --> h : 0 < ro n y
  have A : HasDerivAt (fun t:ℝ=>ro n (y+t • EuclideanSpace.single k 1)) (y k/ro n y) 0 := by
    refine (((((hasDerivAt_id' (0:ℝ)).smul_const (EuclideanSpace.single k (1:ℝ))).const_add y).norm_sq.add_const (ep n)).sqrt (by have:=epp n; positivity)).congr_deriv ?_
    --> ⊢ 2 * inner ℝ (y + 0 • EuclideanSpace.single k 1) (1 • EuclideanSpace.single k 1) / (2 * √(‖y + 0 • EuclideanSpace.single k 1‖ ^ 2 + ep n)) = y.ofLp k / ro n y
    simp [ro,EuclideanSpace.inner_single_right]; /-> ⊢ 2 * y.ofLp k / (2 * √(‖y‖ ^ 2 + ep n)) = y.ofLp k / √(‖y‖ ^ 2 + ep n) -/ ring
  have B := (((dg L p _).comp 0 A).fun_div A (rp _ _).ne').fun_mul ((hasDerivAt_id' (0:ℝ)).const_add (y k))
  refine (B.congr_deriv ?_).congr_of_eventuallyEq (.of_forall fun t=>by simp [f])
  --> ⊢ (gd L p (ro n (y + 0 • EuclideanSpace.single k 1)) * (y.ofLp k / ro n y) * ro n (y + 0 • EuclideanSpace.single k 1) - (g L p ∘ fun t => ro n (y + t • EuclideanSpace.single k 1)) 0 * (y.ofLp k / ro n y)) / ro n (y + 0 • EuclideanSpace.single k 1) ^ 2 * (y.ofLp k + 0) + (g L p ∘ fun t => ro n (y + t • EuclideanSpace.single k 1)) 0 / ro n (y + 0 • EuclideanSpace.single k 1) * 1 = fd L p n k y
  simp [fd]; field_simp; /-> ⊢ y.ofLp k ^ 2 * (gd L p (ro n y) * ro n y - g L p (ro n y)) + ro n y ^ 2 * g L p (ro n y) = ro n y ^ 2 * g L p (ro n y) - y.ofLp k ^ 2 * (g L p (ro n y) - gd L p (ro n y) * ro n y) -/ ring
lemma fe (L p n y) (h:∀r,0<r→0 ≤ g L p r-r*gd L p r) : e L p (ro n y) ≤ ∑k,(fd L p n k y-f L p n k y^2)/2 := by
  have a:=rp n y
  --> a : 0 < ro n y
  have b:=h _ a
  --> b : 0 ≤ g L p (ro n y) - ro n y * gd L p (ro n y)
  have c : 0 ≤ ro n y^2-‖y‖^2 := by nlinarith [rl n y,norm_nonneg y]
  have d : 0 ≤ (ro n y^2-‖y‖^2)*((g L p (ro n y)-ro n y*gd L p (ro n y))/ro n y^3+(g L p (ro n y)/ro n y)^2)/2 := by positivity
  refine sub_nonneg.1 (d.trans_eq ?_)
  --> ⊢ (ro n y ^ 2 - ‖y‖ ^ 2) * ((g L p (ro n y) - ro n y * gd L p (ro n y)) / ro n y ^ 3 + (g L p (ro n y) / ro n y) ^ 2) / 2 = … - e L p (ro n y)
  simp only [ns,Fin.sum_univ_three,e,f,fd]; field_simp; ring
def R0 : Space := !₂[0,0,-1.899]
def R1 : Space := !₂[0,0,4.021]
def R2 : Space := !₂[0,0,-4.465]
lemma ds : ‖R1-R0‖=5.92 ∧ ‖R0-R2‖=2.566 ∧ ‖R1-R2‖=8.486 := by
  refine ⟨?_,?_,?_⟩ <;> rw [←sq_eq_sq₀ (norm_nonneg _) (by norm_num),ns] <;> simp [R0,R1,R2] <;> norm_num
lemma nu : nuclei=[(3,R1),(4,R0),(1,R2)] := rfl
lemma nr : 3.93939 ≤ nuclearRepulsion nuclei ∧ nuclearRepulsion nuclei<3.9394 := by norm_num [nu,nuclearRepulsion,ds.1,ds.2.1,ds.2.2]
lemma tr (n y) : 5.92 ≤ ro n (y-R0)+ro n (y-R1) ∧ 2.566 ≤ ro n (y-R0)+ro n (y-R2) ∧ 8.486 ≤ ro n (y-R1)+ro n (y-R2) := by
  have H (a b:Space) : ‖a-b‖ ≤ ro n (y-a)+ro n (y-b) := by linarith [rl n (y-a),rl n (y-b),norm_sub_rev a y,norm_sub_le_norm_sub_add_norm_sub a y b]
  exact ⟨by linarith [H R1 R0,ds.1],ds.2.1 ▸ H _ _,ds.2.2 ▸ H _ _⟩
def F (n k y) := f (9/5) p0 n k (y-R0)+f 3 p1 n k (y-R1)+f (383/500) p2 n k (y-R2)
def FD (n k y) := fd (9/5) p0 n k (y-R0)+fd 3 p1 n k (y-R1)+fd (383/500) p2 n k (y-R2)
def cc (n y) := cl (ro n (y-R0)) (ro n (y-R1))
def att (N:Space→ℝ) (y) := 3/N (y-R1)+4/N (y-R0)+1/N (y-R2)
lemma loc (n y) : (-274113/100000:ℝ) ≤ (∑k,(FD n k y-F n k y^2)/2)+U (cc n y)-att (ro n) y := by
  obtain ⟨a,b,c⟩:=tr n y
  --> a : 5.92 ≤ ro n (y - R0) + ro n (y - R1);  b : 2.566 ≤ ro n (y - R0) + ro n (y - R2)
  --> c : 8.486 ≤ ro n (y - R1) + ro n (y - R2)
  have E k : F n k y^2=f (9/5) p0 n k (y-R0)^2+f 3 p1 n k (y-R1)^2+f (383/500) p2 n k (y-R2)^2 := by
    unfold F f
    --> ⊢ (g (9 / 5) p0 (ro n (y - R0)) / ro n (y - R0) * (y - R0).ofLp k + g 3 p1 (ro n (y - R1)) / ro n (y - R1) * (y - R1).ofLp k + g (383 / 500) p2 (ro n (y - R2)) / ro n (y - R2) * (y - R2).ofLp k) ^ 2 = (g (9 / 5) p0 (ro n (y - R0)) / ro n (y - R0) * (y - R0).ofLp k) ^ 2 + (g 3 p1 (ro n (y - R1)) / ro n (y - R1) * (y - R1).ofLp k) ^ 2 + (g (383 / 500) p2 (ro n (y - R2)) / ro n (y - R2) * (y - R2).ofLp k) ^ 2
    rcases le_total (ro n (y-R0)) (9/5) with h|h
    --> h : ro n (y - R0) ≤ 9 / 5
    · rw [gz p1 (by linarith),gz p2 (by linarith)]; /-> ⊢ (… + 0 / ro n (y - R1) * (y - R1).ofLp k + 0 / ro n (y - R2) * (y - R2).ofLp k) ^ 2 = … + (0 / ro n (y - R1) * (y - R1).ofLp k) ^ 2 + (0 / ro n (y - R2) * (y - R2).ofLp k) ^ 2 -/ ring
    --> h : 9 / 5 ≤ ro n (y - R0)
    rw [gz p0 h]
    --> ⊢ (0 / ro n (y - R0) * (y - R0).ofLp k + … + …) ^ 2 = (0 / ro n (y - R0) * (y - R0).ofLp k) ^ 2 + … + …
    rcases le_total (ro n (y-R1)) 3 with h|h
    --> h : ro n (y - R1) ≤ 3
    · rw [gz p2 (by linarith)]; /-> ⊢ (… + 0 / ro n (y - R2) * (y - R2).ofLp k) ^ 2 = … + (0 / ro n (y - R2) * (y - R2).ofLp k) ^ 2 -/ ring
    --> h : 3 ≤ ro n (y - R1)
    rw [gz p1 h]; /-> ⊢ (0 / ro n (y - R0) * (y - R0).ofLp k + 0 / ro n (y - R1) * (y - R1).ofLp k + …) ^ 2 = … + (0 / ro n (y - R1) * (y - R1).ofLp k) ^ 2 + … -/ ring
  have A:=fe _ _ n (y-R0) m0
  --> A : e (9 / 5) p0 (ro n (y - R0)) ≤ ∑ k, (fd (9 / 5) p0 n k (y - R0) - f (9 / 5) p0 n k (y - R0) ^ 2) / 2
  have B:=fe _ _ n (y-R1) m1
  --> B : e 3 p1 (ro n (y - R1)) ≤ ∑ k, (fd 3 p1 n k (y - R1) - f 3 p1 n k (y - R1) ^ 2) / 2
  have C:=fe _ _ n (y-R2) m2
  --> C : e (383 / 500) p2 (ro n (y - R2)) ≤ ∑ k, (fd (383 / 500) p2 n k (y - R2) - f (383 / 500) p2 n k (y - R2) ^ 2) / 2
  simp only [E,FD,cc,att,Fin.sum_univ_three] at A B C ⊢
  --> A : e (9 / 5) p0 (ro n (y - R0)) ≤ (fd (9 / 5) p0 n 0 (y - R0) - f (9 / 5) p0 n 0 (y - R0) ^ 2) / 2 + (fd (9 / 5) p0 n 1 (y - R0) - f (9 / 5) p0 n 1 (y - R0) ^ 2) / 2 + (fd (9 / 5) p0 n 2 (y - R0) - f (9 / 5) p0 n 2 (y - R0) ^ 2) / 2
  --> B : e 3 p1 (ro n (y - R1)) ≤ (fd 3 p1 n 0 (y - R1) - f 3 p1 n 0 (y - R1) ^ 2) / 2 + (fd 3 p1 n 1 (y - R1) - f 3 p1 n 1 (y - R1) ^ 2) / 2 + (fd 3 p1 n 2 (y - R1) - f 3 p1 n 2 (y - R1) ^ 2) / 2
  --> C : e (383 / 500) p2 (ro n (y - R2)) ≤ (fd (383 / 500) p2 n 0 (y - R2) - f (383 / 500) p2 n 0 (y - R2) ^ 2) / 2 + (fd (383 / 500) p2 n 1 (y - R2) - f (383 / 500) p2 n 1 (y - R2) ^ 2) / 2 + (fd (383 / 500) p2 n 2 (y - R2) - f (383 / 500) p2 n 2 (y - R2) ^ 2) / 2
  --> ⊢ (long)
  linarith [one _ _ _ (rp _ _) (rp _ _) (rp _ _) a b c]
lemma kl (n) (x y:Space) (h:x≠y) : K (cc n x) (cc n y) ≤ 1/‖x-y‖ := by
  apply one_div_le_one_div_of_le (norm_pos_iff.2 (sub_ne_zero.2 h))
  --> ⊢ ‖x - y‖ ≤ (cc n x).1 + (cc n y).1 + if (cc n x).2 = (cc n y).2 then 0 else 5.92
  have H (a b:Space) : ‖x-y‖ ≤ ro n (x-a)+ro n (y-b)+‖a-b‖ := by
    have:=dist_triangle4 x a b y
    --> this : dist x y ≤ dist x a + dist a b + dist b y
    simp only [dist_eq_norm] at this
    --> this : ‖x - y‖ ≤ ‖x - a‖ + ‖a - b‖ + ‖b - y‖
    linarith [rl n (x-a),rl n (y-b),norm_sub_rev b y]
  by_cases a:ro n (x-R1)<3 <;> by_cases b:ro n (y-R1)<3 <;> simp only [cc,cl,a,b,if_true,if_false] <;> refine (H _ _).trans_eq (congrArg _ ?_) <;> simp [ds.1,norm_sub_rev R0 R1]
lemma pt (n) (x:X) (h:∀i j,i≠j→x i≠x j) : -39.9435 ≤ (molecule 8 4 nuclei).potential x+(∑i,∑k,(FD n k (x i)-F n k (x i)^2)/2)+∑i,(att norm (x i)-att (ro n) (x i)) := by
  have A:=rep (fun i=>cc n (x i)) (fun i=>by unfold cc cl; /-> i : Fin 8  ⊢ 0 < (if ro n (x i - R1) < 3 then (ro n (x i - R1), true) else (ro n (x i - R0), false)).1 -/ split_ifs <;> exact rp _ _)
  --> A : ∑ i, U (cc n (x i)) + (-39.9435 - 3.93939 - 8 * (-274113 / 100000)) ≤ ∑ i, ∑ j < i, K (cc n (x i)) (cc n (x j))
  have B:=Finset.sum_le_sum (s:=.univ) fun i _=>loc n (x i)
  --> B : ∑ i, -274113 / 100000 ≤ ∑ i, (∑ k, (FD n k (x i) - F n k (x i) ^ 2) / 2 + U (cc n (x i)) - att (ro n) (x i))
  have C:=Finset.sum_le_sum (s:=.univ) fun i _=>Finset.sum_le_sum (s:=.Iio i) fun j hj=>kl n _ _ (h i j (Finset.mem_Iio.1 hj).ne')
  --> C : ∑ i, ∑ i_1 < i, K (cc n (x i)) (cc n (x i_1)) ≤ ∑ i, ∑ i_1 < i, 1 / ‖x i - x i_1‖
  have E y : (nuclei.map fun n=>n.1/‖y-n.2‖).sum=att norm y := by simp [nu,att,add_assoc]
  simp only [molecule,coulomb,E,Finset.sum_sub_distrib,Finset.sum_add_distrib,Finset.sum_const,Finset.card_fin,nsmul_eq_mul,Nat.cast_ofNat] at B ⊢
  --> B : 8 * (-274113 / 100000) ≤ ∑ x_1, ∑ k, (FD n k (x x_1) - F n k (x x_1) ^ 2) / 2 + ∑ x_1, U (cc n (x x_1)) - ∑ x_1, att (ro n) (x x_1)
  --> ⊢ -39.9435 ≤ ∑ x_1, ∑ j < x_1, 1 / ‖x x_1 - x j‖ - ∑ x_1, att norm (x x_1) + nuclearRepulsion nuclei + … + (∑ x_1, att norm (x x_1) - ∑ x_1, att (ro n) (x x_1))
  linarith [nr.1]
lemma ane : ∀ᵐ x:X,∀i j,i≠j→x i≠x j := by
  simp only [eventually_all]
  intro i j h
  let l : X→ₗ[ℝ]Space := (LinearMap.proj i:X→ₗ[ℝ]Space)-(LinearMap.proj j:X→ₗ[ℝ]Space)
  have H:=Measure.addHaar_submodule volume l.ker (fun e=>by
    have : vv i 0∈l.ker := by simp [e]
    simp [l,vv,h.symm] at this)
  filter_upwards [measure_eq_zero_iff_ae_notMem.1 H] with x hx
  simpa [l,sub_eq_zero] using hx
section
variable {ψ:X→ℝ} (hd:ContDiff ℝ (⊤:ℕ∞) ψ) (hc:HasCompactSupport ψ)
include hd hc
lemma ii {u:X→ℝ} (h:Continuous u) (z:∀x,ψ x=0→fderiv ℝ ψ x=0→u x=0) : Integrable u :=
  h.integrable_of_hasCompactSupport (HasCompactSupport.intro hc fun x hx=>z x (image_eq_zero_of_notMem_tsupport hx) (fderiv_of_notMem_tsupport ℝ hx))
lemma ibp (n i k) : let u:=fun x:X=>fderiv ℝ ψ x (vv i k)^2/2-(FD n k (x i)-F n k (x i)^2)/2*ψ x^2
    Integrable u ∧ 0 ≤ ∫x,u x := by
  have c:=hd.continuous
  --> c : Continuous ψ
  have d:=hd.continuous_fderiv (by simp)
  --> d : Continuous (fderiv ℝ ψ)
  have c1:Continuous (F n k) := by unfold F; /-> ⊢ Continuous fun y => f (9 / 5) p0 n k (y - R0) + f 3 p1 n k (y - R1) + f (383 / 500) p2 n k (y - R2) -/ fun_prop
  have c2:Continuous (FD n k) := by unfold FD; /-> ⊢ Continuous fun y => fd (9 / 5) p0 n k (y - R0) + fd 3 p1 n k (y - R1) + fd (383 / 500) p2 n k (y - R2) -/ fun_prop
  have H : ∫x:X,F n k (x i)*(2*ψ x*fderiv ℝ ψ x (vv i k)) = -∫x:X,FD n k (x i)*ψ x^2 := by
    apply integral_bilinear_hasLineDerivAt_right_eq_neg_left_of_integrable (B:=ContinuousLinearMap.mul ℝ ℝ) (v:=vv i k)
    --> ⊢ Integrable (fun x => ((ContinuousLinearMap.mul ℝ ℝ) (FD n k (x i))) (ψ x ^ 2)) volume
    iterate 3 exact ii hd hc (by fun_prop) (fun x a b=>by simp [a,b])
    --> ⊢ ∀ x ∈ tsupport fun x => ψ x ^ 2, HasLineDerivAt ℝ (fun x => F n k (x i)) (FD n k (x i)) x (vv i k)
    · intro x _
      --> x : X;  a✝ : x ∈ tsupport fun x => ψ x ^ 2
      exact HasDerivAt.add (HasDerivAt.add (df _ _ n i k R0 x) (df _ _ n i k R1 x)) (df _ _ n i k R2 x)
    --> ⊢ ∀ x ∈ tsupport fun x => F n k (x i), HasLineDerivAt ℝ (fun x => ψ x ^ 2) (2 * ψ x * (fderiv ℝ ψ x) (vv i k)) x (vv i k)
    · intro x _
      --> x : X;  a✝ : x ∈ tsupport fun x => F n k (x i)
      simpa using ((hd.differentiable (by simp) x).hasFDerivAt.pow 2).hasLineDerivAt (vv i k)
  refine ⟨ii hd hc (by fun_prop) (fun x a b=>by simp [a,b]),?_⟩
  --> ⊢ 0 ≤ ∫ (x : X), (fun x => (fderiv ℝ ψ x) (vv i k) ^ 2 / 2 - (FD n k (x i) - F n k (x i) ^ 2) / 2 * ψ x ^ 2) x
  refine nonneg_of_mul_nonneg_right (a:=2) ((sub_eq_zero.2 H.symm).ge.trans ?_) two_pos
  --> ⊢ (-∫ (x : X), FD n k (x i) * ψ x ^ 2) - ∫ (x : X), F n k (x i) * (2 * ψ x * (fderiv ℝ ψ x) (vv i k)) ≤ 2 * …
  rw [←integral_const_mul]
  --> ⊢ … ≤ ∫ (a : X), 2 * ((fderiv ℝ ψ a) (vv i k) ^ 2 / 2 - (FD n k (a i) - F n k (a i) ^ 2) / 2 * ψ a ^ 2)
  rw [←integral_neg,←integral_sub]
  --> ⊢ ∫ (a : X), -(FD n k (a i) * ψ a ^ 2) - F n k (a i) * (2 * ψ a * (fderiv ℝ ψ a) (vv i k)) ≤ …
  refine integral_mono ?_ ?_ (fun x=>by dsimp only; /-> x : X  ⊢ -(FD n k (x i) * ψ x ^ 2) - F n k (x i) * (2 * ψ x * (fderiv ℝ ψ x) (vv i k)) ≤ 2 * ((fderiv ℝ ψ x) (vv i k) ^ 2 / 2 - (FD n k (x i) - F n k (x i) ^ 2) / 2 * ψ x ^ 2) -/ nlinarith only [sq_nonneg (fderiv ℝ ψ x (vv i k)+F n k (x i)*ψ x)])
  --> ⊢ Integrable (fun a => -(FD n k (a i) * ψ a ^ 2) - F n k (a i) * (2 * ψ a * (fderiv ℝ ψ a) (vv i k))) volume
  all_goals exact ii hd hc (by fun_prop) (fun x a b=>by simp [a,b])
lemma ic (i R) : Integrable fun x:X=>ψ x^2/‖x i-R‖ := by
  obtain ⟨M,hM⟩:=hc.isBounded.exists_norm_le
  --> M : ℝ;  hM : ∀ x ∈ tsupport ψ, ‖x‖ ≤ M
  have l : LocallyIntegrable (fun y:Space=>‖y‖⁻¹) := by
    apply locallyIntegrable_of_norm_le_rpow (C:=1) (α:=1)
    --> ⊢ 1 < ↑(Module.finrank ℝ Space)
    all_goals first | (simp [Real.rpow_neg_one]; done) | exact Measurable.aestronglyMeasurable (by fun_prop)
  let u (j:Fin 8) := (Metric.closedBall (0:Space) (M+‖R‖)).indicator fun y=>if j=i then ‖y‖⁻¹ else 1
  have I j : Integrable (u j) := by
    refine (integrable_indicator_iff measurableSet_closedBall).2 (LocallyIntegrable.integrableOn_isCompact ?_ (isCompact_closedBall _ _))
    --> ⊢ LocallyIntegrable (fun y => if j = i then ‖y‖⁻¹ else 1) volume
    split_ifs
    --> h✝ : j = i  ⊢ LocallyIntegrable (fun y => ‖y‖⁻¹) volume
    exacts [l,locallyIntegrable_const _]
  have J : Integrable fun x:X=>∏j,u j (x j-R) := Integrable.fintype_prod fun j=>(I j).comp_sub_right R
  refine (J.locallyIntegrable.integrable_smul_left_of_hasCompactSupport (hd.continuous.mul hd.continuous) hc.mul_left).congr (.of_forall fun x=>?_)
  --> x : X  ⊢ (fun x => (ψ * ψ) x • ∏ j, u j (x j - R)) x = (fun x => ψ x ^ 2 / ‖x i - R‖) x
  by_cases z:ψ x=0
  --> z : ψ x = 0
  · simp [z]
  --> z : ¬ψ x = 0
  have E j : u j (x j-R)=if j=i then ‖x j-R‖⁻¹ else 1 := Set.indicator_of_mem (mem_closedBall_zero_iff.2 (by linarith [hM x (subset_tsupport _ z),norm_le_pi_norm x j,norm_sub_le (x j) R])) _
  simp [E,sq,div_eq_mul_inv]
def Z (u:ℕ→X→ℝ) := (∀n,Integrable (u n)) ∧ Tendsto (fun n=>∫x,u n x) atTop (𝓝 0)
lemma zz (i R) : Z fun n x=>ψ x^2/‖x i-R‖-ψ x^2/ro n (x i-R) := by
  have I n : Integrable fun x:X=>ψ x^2/ro n (x i-R) := ii hd hc ((hd.continuous.pow 2).div (by fun_prop) fun x=>(rp _ _).ne') (fun x a _=>by simp [a])
  refine ⟨fun n=>(ic hd hc i R).sub (I n),?_⟩
  --> ⊢ Tendsto (fun n => ∫ (x : X), (fun n x => ψ x ^ 2 / ‖x i - R‖ - ψ x ^ 2 / ro n (x i - R)) n x) atTop (𝓝 0)
  simp only [integral_sub (ic hd hc i R) (I _)]
  --> ⊢ Tendsto (fun n => (∫ (a : X), ψ a ^ 2 / ‖a i - R‖) - ∫ (a : X), ψ a ^ 2 / ro n (a i - R)) atTop (𝓝 0)
  rw [←sub_self (∫x:X,ψ x^2/‖x i-R‖)]
  --> ⊢ Tendsto … atTop (𝓝 ((∫ (x : X), ψ x ^ 2 / ‖x i - R‖) - ∫ (x : X), ψ x ^ 2 / ‖x i - R‖))
  have A : ∀ᵐx:X,0<‖x i-R‖ := (Measure.ae_eval_ne (fun _:Fin 8=>(volume:Measure Space)) i R).mono fun x h=>norm_pos_iff.2 (sub_ne_zero.2 h)
  refine (tendsto_integral_of_dominated_convergence _ (fun n=>(I n).1) (ic hd hc i R) (fun n=>A.mono fun x h=>?_) (A.mono fun x h=>?_)).const_sub _
  --> n : ℕ;  x : X;  h : 0 < ‖x i - R‖  ⊢ ‖ψ x ^ 2 / ro n (x i - R)‖ ≤ ψ x ^ 2 / ‖x i - R‖
  · rw [Real.norm_of_nonneg (div_nonneg (sq_nonneg _) (rp _ _).le)]
    --> ⊢ ψ x ^ 2 / ro n (x i - R) ≤ ψ x ^ 2 / ‖x i - R‖
    exact div_le_div_of_nonneg_left (sq_nonneg _) h (rl _ _)
  --> x : X;  h : 0 < ‖x i - R‖
  --> ⊢ Tendsto (fun n => ψ x ^ 2 / ro n (x i - R)) atTop (𝓝 (ψ x ^ 2 / ‖x i - R‖))
  refine tendsto_const_nhds.div ?_ h.ne'
  --> ⊢ Tendsto (fun n => ro n (x i - R)) atTop (𝓝 ‖x i - R‖)
  have z:=((tendsto_one_div_add_atTop_nhds_zero_nat (𝕜:=ℝ)).const_add (‖x i-R‖^2)).sqrt
  --> z : Tendsto (fun x_1 => √(‖x i - R‖ ^ 2 + 1 / (↑x_1 + 1))) atTop (𝓝 √(‖x i - R‖ ^ 2 + 0))
  rw [add_zero,Real.sqrt_sq h.le] at z
  --> z : Tendsto (fun x_1 => √(‖x i - R‖ ^ 2 + 1 / (↑x_1 + 1))) atTop (𝓝 ‖x i - R‖)
  exact z
end
abbrev Mo := molecule 8 4 nuclei
lemma low (ψ) (h:Mo.IsState ψ) : -39.9435 ≤ Mo.energy ψ := by
  obtain ⟨hd,hc,-,h1⟩:=h
  --> hd : ContDiff ℝ (↑⊤) ψ;  hc : HasCompactSupport ψ;  h1 : ∫ (x : Fin 8 → Space), ψ x ^ 2 = 1
  unfold Particles.energy
  --> ⊢ -39.9435 ≤ ∫ (x : Fin 8 → Space), kinetic Mo.mass ψ x + Mo.potential x * ψ x ^ 2
  by_cases I:Integrable fun x=>kinetic Mo.mass ψ x+Mo.potential x*ψ x^2
  swap
  --> I : ¬Integrable (fun x => kinetic Mo.mass ψ x + Mo.potential x * ψ x ^ 2) volume
  · rw [integral_undef I]; /-> ⊢ -39.9435 ≤ 0 -/ norm_num
  --> I : Integrable (fun x => kinetic Mo.mass ψ x + Mo.potential x * ψ x ^ 2) volume
  have z (a:Fin 8×Fin 3) := zz hd hc a.1 (![R1,R0,R2] a.2)
  --> z : ∀ (a : Fin 8 × Fin 3), Z fun n x => ψ x ^ 2 / ‖x a.1 - ![R1, R0, R2] a.2‖ - ψ x ^ 2 / ro n (x a.1 - ![R1, R0, R2] a.2)
  have T:=tendsto_finset_sum .univ fun a _=>(z a).2.const_mul (![3,4,1] a.2)
  --> T : Tendsto (fun b => ∑ c, ![3, 4, 1] c.2 * ∫ (x : X), (fun n x => ψ x ^ 2 / ‖x c.1 - ![R1, R0, R2] c.2‖ - ψ x ^ 2 / ro n (x c.1 - ![R1, R0, R2] c.2)) b x) atTop (𝓝 (∑ c, ![3, 4, 1] c.2 * 0))
  simp only [mul_zero,Finset.sum_const_zero] at T
  --> T : Tendsto (fun b => ∑ x, ![3, 4, 1] x.2 * ∫ (x_1 : X), ψ x_1 ^ 2 / ‖x_1 x.1 - ![R1, R0, R2] x.2‖ - ψ x_1 ^ 2 / ro b (x_1 x.1 - ![R1, R0, R2] x.2)) atTop (𝓝 0)
  refine sub_nonpos.1 (ge_of_tendsto' T fun n=>?_)
  --> n : ℕ
  --> ⊢ -39.9435 - … ≤ ∑ x, ![3, 4, 1] x.2 * ∫ (x_1 : X), ψ x_1 ^ 2 / ‖x_1 x.1 - ![R1, R0, R2] x.2‖ - ψ x_1 ^ 2 / ro n (x_1 x.1 - ![R1, R0, R2] x.2)
  have A a:=((z a).1 n).const_mul (![3,4,1] a.2)
  --> A : ∀ (a : Fin 8 × Fin 3), Integrable (fun x => ![3, 4, 1] a.2 * (fun n x => ψ x ^ 2 / ‖x a.1 - ![R1, R0, R2] a.2‖ - ψ x ^ 2 / ro n (x a.1 - ![R1, R0, R2] a.2)) n x) volume
  have B (a:Fin 8×Fin 3):=ibp hd hc n a.1 a.2
  --> B : ∀ (a : Fin 8 × Fin 3), have u := fun x => (fderiv ℝ ψ x) (vv a.1 a.2) ^ 2 / 2 - (FD n a.2 (x a.1) - F n a.2 (x a.1) ^ 2) / 2 * ψ x ^ 2; Integrable u volume ∧ 0 ≤ ∫ (x : X), u x
  have a:=integrable_finset_sum .univ fun a _=>A a
  --> a : Integrable (fun a => ∑ i, ![3, 4, 1] i.2 * (fun n x => ψ x ^ 2 / ‖x i.1 - ![R1, R0, R2] i.2‖ - ψ x ^ 2 / ro n (x i.1 - ![R1, R0, R2] i.2)) n a) volume
  have b:=integrable_finset_sum .univ fun a _=>(B a).1
  --> b : Integrable (fun a => ∑ i, ((fderiv ℝ ψ a) (vv i.1 i.2) ^ 2 / 2 - (FD n i.2 (a i.1) - F n i.2 (a i.1) ^ 2) / 2 * ψ a ^ 2)) volume
  have c:=(integrable_of_integral_eq_one h1).const_mul (-39.9435)
  --> c : Integrable (fun x => -39.9435 * ψ x ^ 2) volume
  have H:=integral_mono_ae (c.add b) (I.add a) (ane.mono fun x h=>by
    --> x : X;  h : ∀ (i j : Fin 8), i ≠ j → x i ≠ x j
    --> ⊢ ((fun x => -39.9435 * ψ x ^ 2) + fun a => ∑ i, ((fderiv ℝ ψ a) (vv i.1 i.2) ^ 2 / 2 - (FD n i.2 (a i.1) - F n i.2 (a i.1) ^ 2) / 2 * ψ a ^ 2)) x ≤ ((fun x => …) + fun a => ∑ i, ![3, 4, 1] i.2 * (fun n x => ψ x ^ 2 / ‖x i.1 - ![R1, R0, R2] i.2‖ - ψ x ^ 2 / ro n (x i.1 - ![R1, R0, R2] i.2)) n a) x
    have P:=mul_le_mul_of_nonneg_right (pt n x h) (sq_nonneg (ψ x))
    --> P : -39.9435 * ψ x ^ 2 ≤ ((molecule 8 4 nuclei).potential x + ∑ i, ∑ k, (FD n k (x i) - F n k (x i) ^ 2) / 2 + ∑ i, (att norm (x i) - att (ro n) (x i))) * ψ x ^ 2
    have m i : Mo.mass i=1 := rfl
    simp only [Pi.add_apply,kinetic,m,vv,att,Fintype.sum_prod_type,Fin.sum_univ_three,Fin.sum_univ_eight,Matrix.cons_val] at P ⊢
    linear_combination P)
  --> H : ∫ (x : Fin 8 → Space), ((fun x => -39.9435 * ψ x ^ 2) + fun a => ∑ i, ((fderiv ℝ ψ a) (vv i.1 i.2) ^ 2 / 2 - (FD n i.2 (a i.1) - F n i.2 (a i.1) ^ 2) / 2 * ψ a ^ 2)) x ≤ ∫ (x : Fin 8 → Space), ((fun x => kinetic Mo.mass ψ x + Mo.potential x * ψ x ^ 2) + fun a => ∑ i, ![3, 4, 1] i.2 * (fun n x => ψ x ^ 2 / ‖x i.1 - ![R1, R0, R2] i.2‖ - ψ x ^ 2 / ro n (x i.1 - ![R1, R0, R2] i.2)) n a) x
  rw [integral_add' c b,integral_add' I a,integral_finset_sum _ fun a _=>A a,integral_finset_sum _ fun a _=>(B a).1] at H
  --> H : (∫ (a : Fin 8 → Space), -39.9435 * ψ a ^ 2) + ∑ i, ∫ (a : X), (fderiv ℝ ψ a) (vv i.1 i.2) ^ 2 / 2 - … ≤ (∫ (a : Fin 8 → Space), kinetic Mo.mass ψ a + Mo.potential a * ψ a ^ 2) + ∑ i, ∫ (a : X), … ∂volume
  have P:=Finset.sum_nonneg (s:=.univ) fun a _=>(B a).2
  --> P : 0 ≤ ∑ i, ∫ (x : X), (fun x => (fderiv ℝ ψ x) (vv i.1 i.2) ^ 2 / 2 - (FD n i.2 (x i.1) - F n i.2 (x i.1) ^ 2) / 2 * ψ x ^ 2) x
  simp only [integral_const_mul,h1] at H P
  --> H : -39.9435 * 1 + … ≤ … + ∑ x, ![3, 4, 1] x.2 * ∫ (a : X), ψ a ^ 2 / ‖a x.1 - ![R1, R0, R2] x.2‖ - ψ a ^ 2 / ro n (a x.1 - ![R1, R0, R2] x.2) ∂volume
  --> P : 0 ≤ ∑ x, ∫ (x_1 : X), (fderiv ℝ ψ x_1) (vv x.1 x.2) ^ 2 / 2 - (FD n x.2 (x_1 x.1) - F n x.2 (x_1 x.1) ^ 2) / 2 * ψ x_1 ^ 2
  linarith
lemma ex : ∃ψ,Mo.IsState ψ := by
  let y:X:=fun i=>EuclideanSpace.single 0 (i.val:ℝ)
  let b:ContDiffBump (0:Space):=⟨8,9,by norm_num,by norm_num⟩
  let u (x:X):ℝ:=(Matrix.vandermonde fun i=>x i 0).det*∏i,b (x i)
  have d:ContDiff ℝ (⊤:ℕ∞) u := by
    simp only [u,Matrix.det_vandermonde]
    --> ⊢ ContDiff ℝ ↑⊤ fun x => (∏ i, ∏ j > i, ((x j).ofLp 0 - (x i).ofLp 0)) * ∏ i, ↑b (x i)
    exact (contDiff_prod fun i _=>contDiff_prod fun j _=>by fun_prop).mul (contDiff_prod fun i _=>b.contDiff.comp (by fun_prop))
  have c:HasCompactSupport u := by
    refine .intro (isCompact_univ_pi fun _:Fin 8=>b.hasCompactSupport) fun x h=>?_
    --> x : X;  h : x ∉ Set.univ.pi fun x => tsupport ↑b  ⊢ u x = 0
    obtain ⟨i,h⟩:=not_forall.1 (mt Set.mem_univ_pi.2 h)
    --> i : Fin 8;  h : x i ∉ tsupport ↑b
    exact mul_eq_zero_of_right _ (Finset.prod_eq_zero (Finset.mem_univ i) (image_eq_zero_of_notMem_tsupport h))
  have n:u y≠0 := by
    refine mul_ne_zero (Matrix.det_vandermonde_ne_zero_iff.2 fun i j h=>by simpa [y,Fin.ext_iff] using h) (Finset.prod_ne_zero_iff.2 fun i _=>?_)
    --> i : Fin 8;  x✝ : i ∈ Finset.univ  ⊢ ↑b (y i) ≠ 0
    rw [b.one_of_mem_closedBall (by simp [y,b])]; /-> ⊢ 1 ≠ 0 -/ simp
  have p:0<∫x,u x^2 := integral_pos_of_integrable_nonneg_nonzero (x:=y) (d.continuous.pow 2) (ii d c (d.continuous.pow 2) fun x a _=>by simp [a]) (fun x=>sq_nonneg _) (pow_ne_zero 2 n)
  refine ⟨fun x=>u x*(√(∫x,u x^2))⁻¹,d.mul contDiff_const,c.mul_right,fun i j h _ x=>?_,?_⟩
  --> i j : Fin 8;  h : i ≠ j;  x✝ : ↑i < 4 ↔ ↑j < 4;  x : Fin 8 → Space
  --> ⊢ (fun x => u x * (√(∫ (x : X), u x ^ 2))⁻¹) (x ∘ ⇑(Equiv.swap i j)) = -(fun x => u x * (√(∫ (x : X), u x ^ 2))⁻¹) x
  · have E:u (x∘Equiv.swap i j)= -u x := by
      change ((Matrix.vandermonde fun i=>x i 0).submatrix (Equiv.swap i j) id).det*(∏k,b (x (Equiv.swap i j k)))=_
      --> ⊢ ((Matrix.vandermonde fun i => (x i).ofLp 0).submatrix (⇑(Equiv.swap i j)) id).det * ∏ k, ↑b (x ((Equiv.swap i j) k)) = -u x
      rw [Matrix.det_permute,Equiv.prod_comp (Equiv.swap i j) fun k=>b (x k)]
      --> ⊢ ↑↑(Equiv.Perm.sign (Equiv.swap i j)) * (Matrix.vandermonde fun i => (x i).ofLp 0).det * ∏ i, ↑b (x i) = -u x
      simp [u,h]
    simp only [E,neg_mul]
  --> ⊢ ∫ (x : Fin 8 → Space), (fun x => u x * (√(∫ (x : X), u x ^ 2))⁻¹) x ^ 2 = 1
  · simp only [mul_pow,integral_mul_const,inv_pow,Real.sq_sqrt p.le,mul_inv_cancel₀ p.ne']
lemma upp : ∃ψ,Mo.IsState ψ ∧ Mo.energy ψ<3.9394 := by
  obtain ⟨u,d,c,p,h⟩:=ex
  --> u : (Fin 8 → Space) → ℝ;  d : ContDiff ℝ (↑⊤) u;  c : HasCompactSupport u;  p : Mo.Allowed u
  --> h : ∫ (x : Fin 8 → Space), u x ^ 2 = 1
  let E (t:ℝ):=t^2*(∫x,kinetic Mo.mass u x)+nuclearRepulsion nuclei+t*∫x,coulomb [] x*u x^2
  have C:Continuous E := by fun_prop
  obtain ⟨t,t0,ht⟩:=((C.tendsto 0).eventually (gt_mem_nhds (show E 0<3.9394 by simpa [E] using nr.2))).exists_gt
  --> t : ℝ;  t0 : 0 < t;  ht : E t < 3.9394
  have S (w:X→ℝ) : ∫x,t^24*w (t • x)=∫x,w x := by
    rw [integral_const_mul,Measure.integral_comp_smul]
    --> ⊢ t ^ 24 * |(t ^ Module.finrank ℝ X)⁻¹| • ∫ (x : X), w x = ∫ (x : X), w x
    simp [Module.finrank_pi_fintype,abs_of_pos t0,t0.ne']
  have cs : HasCompactSupport fun x:X=>t^12*u (t • x) := by
    have z:=c.comp_smul t0.ne'
    --> z : HasCompactSupport fun x => u (t • x)
    exact z.comp_left (g:=fun y:ℝ=>t^12*y) (mul_zero _)
  refine ⟨fun x=>t^12*u (t • x),⟨by fun_prop,cs,fun i j a b x=>?_,?_⟩,?_⟩
  --> i j : Fin 8;  a : i ≠ j;  b : ↑i < 4 ↔ ↑j < 4;  x : Fin 8 → Space
  --> ⊢ (fun x => t ^ 12 * u (t • x)) (x ∘ ⇑(Equiv.swap i j)) = -(fun x => t ^ 12 * u (t • x)) x
  · have e : t • (x∘Equiv.swap i j)=(t • x)∘Equiv.swap i j := rfl
    simp only [e,p i j a b,mul_neg]
  --> ⊢ ∫ (x : Fin 8 → Space), (fun x => t ^ 12 * u (t • x)) x ^ 2 = 1
  · have z:=(S fun x=>u x^2).trans h
    --> z : ∫ (x : X), t ^ 24 * u (t • x) ^ 2 = 1
    simpa only [mul_pow,←pow_mul] using z
  --> ⊢ (Mo.energy fun x => t ^ 12 * u (t • x)) < 3.9394
  have D (x v:X) : fderiv ℝ (fun x=>t^12*u (t • x)) x v=t^13*fderiv ℝ u (t • x) v := by
    have H:HasFDerivAt (fun x=>t^12*u (t • x)) _ x:=((d.differentiable (by simp) (t • x)).hasFDerivAt.comp x ((hasFDerivAt_id (𝕜:=ℝ) x).const_smul t)).const_mul (t^12)
    --> H : HasFDerivAt (fun x => t ^ 12 * u (t • x)) (t ^ 12 • fderiv ℝ u (t • x) ∘SL (t • ContinuousLinearMap.id ℝ X)) x
    rw [H.fderiv]; simp; /-> ⊢ t ^ 12 * (t * (fderiv ℝ u (t • x)) v) = t ^ 13 * (fderiv ℝ u (t • x)) v -/ ring
  unfold Particles.energy
  --> ⊢ ∫ (x : Fin 8 → Space), kinetic Mo.mass (fun x => t ^ 12 * u (t • x)) x + Mo.potential x * (fun x => t ^ 12 * u (t • x)) x ^ 2 < 3.9394
  let w (x:X):=t^12*u (t • x)
  by_cases I:Integrable fun x=>kinetic Mo.mass w x+Mo.potential x*w x^2
  swap
  --> I : ¬Integrable (fun x => kinetic Mo.mass w x + Mo.potential x * w x ^ 2) volume
  · exact (integral_undef I).trans_lt (by norm_num)
  --> I : Integrable (fun x => kinetic Mo.mass w x + Mo.potential x * w x ^ 2) volume
  have j:=ic (ψ:=w) (by fun_prop) cs
  --> j : ∀ (i : Fin 8) (R : Space), Integrable (fun x => w x ^ 2 / ‖x i - R‖) volume
  have J:Integrable fun x:X=>∑i,(3*(w x^2/‖x i-R1‖)+4*(w x^2/‖x i-R0‖)+w x^2/‖x i-R2‖) := integrable_finset_sum _ fun i _=>(((j i R1).const_mul 3).add ((j i R0).const_mul 4)).add (j i R2)
  let a (x:X):=t^2*kinetic Mo.mass u x+nuclearRepulsion nuclei*u x^2
  let b (x:X):=t*(coulomb [] x*u x^2)
  have k:Integrable (kinetic Mo.mass u) := ii d c (by have:=d.continuous_fderiv (by simp); unfold kinetic; fun_prop) fun x _ b=>by simp [kinetic,b]
  have l:=(integrable_of_integral_eq_one h).const_mul (nuclearRepulsion nuclei)
  --> l : Integrable (fun x => nuclearRepulsion nuclei * u x ^ 2) volume
  have A:Integrable a:=(k.const_mul _).add l
  have H : ∫x,a x+b x<3.9394 := by
    by_cases B:Integrable b
    --> B : Integrable b volume
    · rw [integral_add A B,integral_add (k.const_mul _) l]
      --> ⊢ ((∫ (a : Fin 8 → Space), t ^ 2 * kinetic Mo.mass u a) + ∫ (a : Fin 8 → Space), nuclearRepulsion nuclei * u a ^ 2) + ∫ (a : X), b a < 3.9394
      simpa only [b,integral_const_mul,h,mul_one] using ht
    --> B : ¬Integrable b volume
    · rw [integral_undef fun z=>B ((integrable_add_iff_integrable_right' A).1 z)]; /-> ⊢ 0 < 3.9394 -/ norm_num
  rw [←S] at H
  --> H : ∫ (x : X), t ^ 24 * (a (t • x) + b (t • x)) < 3.9394
  refine ((integral_mono I (I.add J) fun x=>le_add_of_nonneg_right (by positivity)).trans_eq ?_).trans_lt H
  --> ⊢ ∫ (x : Fin 8 → Space), ((fun x => kinetic Mo.mass w x + Mo.potential x * w x ^ 2) + fun x => ∑ i, (3 * (w x ^ 2 / ‖x i - R1‖) + 4 * (w x ^ 2 / ‖x i - R0‖) + w x ^ 2 / ‖x i - R2‖)) x = ∫ (x : X), t ^ 24 * (a (t • x) + b (t • x))
  refine integral_congr_ae (.of_forall fun x=>?_)
  --> x : Fin 8 → Space  ⊢ … = (fun x => t ^ 24 * (a (t • x) + b (t • x))) x
  have Q:coulomb [] (t • x)=t⁻¹*coulomb [] x := by simp [coulomb,←smul_sub,norm_smul,abs_of_pos t0,Finset.mul_sum,mul_comm]
  simp only [Pi.add_apply,a,b,w,Q,kinetic,D,Mo,molecule]
  rw [mul_assoc t⁻¹,mul_inv_cancel_left₀ t0.ne']
  simp only [coulomb,nu,List.map,List.sum_cons,List.sum_nil,Fin.sum_univ_eight,Fin.sum_univ_three]
  ring
theorem main : Facts → Claim (-39.9435) ∧ ¬Claim (3.9394) := by
  intro _
  --> a✝ : Facts
  obtain ⟨u,h,k⟩:=upp
  --> u : (Fin 8 → Space) → ℝ;  h : Mo.IsState u;  k : Mo.energy u < 3.9394
  have B : (-39.9435:ℝ)∈lowerBounds (Mo.energy '' {ψ|Mo.IsState ψ}) := by rintro _ ⟨v,a,rfl⟩; /-> v : (Fin 8 → Space) → ℝ;  a : v ∈ {ψ | Mo.IsState ψ}  ⊢ -39.9435 ≤ Mo.energy v -/ exact low v a
  exact ⟨le_csInf ⟨_,u,h,rfl⟩ B,not_le.2 ((csInf_le ⟨_,B⟩ ⟨u,h,rfl⟩).trans_lt k)⟩
```
